# BeH₃F in every geometry: bounds proved in Lean

## Problem

I want rigorous lower and upper bounds on the infimum of the ground-state energy of BeH₃F (16 electrons), in hartree, over all geometries. The nuclei may be arbitrarily close together or far apart. The Hamiltonian is the nonrelativistic Coulomb one, with point nuclei clamped at each geometry, and the energy includes their repulsion.

## Result

The exact value is between -1093.28 and 0.01.

## The claim in Lean 4

```lean
import Mathlib

open MeasureTheory

abbrev Space := EuclideanSpace ℝ (Fin 3)

/-- `N` quantum particles: their masses, their potential energy, and a condition on their wave function. -/
structure Particles (N : ℕ) where
  mass : Fin N → ℝ
  potential : (Fin N → Space) → ℝ
  Allowed : ((Fin N → Space) → ℝ) → Prop

def Particles.IsState {N : ℕ} (S : Particles N) (ψ : (Fin N → Space) → ℝ) : Prop :=
  ContDiff ℝ (⊤ : ℕ∞) ψ ∧ HasCompactSupport ψ ∧ S.Allowed ψ ∧ ∫ x, ψ x ^ 2 = 1

noncomputable def kinetic {N : ℕ} (mass : Fin N → ℝ) (ψ : (Fin N → Space) → ℝ)
    (x : Fin N → Space) : ℝ :=
  ∑ i, ∑ k, fderiv ℝ ψ x (Pi.single i (EuclideanSpace.single k 1)) ^ 2 / (2 * mass i)

noncomputable def Particles.energy {N : ℕ} (S : Particles N) (ψ : (Fin N → Space) → ℝ) : ℝ :=
  ∫ x, (kinetic S.mass ψ x + S.potential x * ψ x ^ 2)

noncomputable def Particles.groundEnergy {N : ℕ} (S : Particles N) : ℝ :=
  sInf (S.energy '' {ψ | S.IsState ψ})

/-- The Pauli principle for electrons, of which the first `up` have spin up and the rest spin down. -/
def Pauli {N : ℕ} (up : ℕ) (ψ : (Fin N → Space) → ℝ) : Prop :=
  ∀ i j : Fin N, i ≠ j → (i.val < up ↔ j.val < up) → ∀ x, ψ (x ∘ Equiv.swap i j) = -ψ x

/-- The Coulomb energy of electrons at `x`, among nuclei given as (charge, position). -/
noncomputable def coulomb {N : ℕ} (nuclei : List (ℝ × Space)) (x : Fin N → Space) : ℝ :=
  ∑ i, ((∑ j ∈ Finset.Iio i, 1 / ‖x i - x j‖) - (nuclei.map fun n => n.1 / ‖x i - n.2‖).sum)

/-- The Coulomb repulsion of the nuclei, with each pair counted once. -/
noncomputable def nuclearRepulsion : List (ℝ × Space) → ℝ
  | [] => 0
  | n :: rest => (rest.map fun m => n.1 * m.1 / ‖n.2 - m.2‖).sum + nuclearRepulsion rest

/-- `N` electrons, `up` of them with spin up, among fixed nuclei. -/
noncomputable def molecule (N up : ℕ) (nuclei : List (ℝ × Space)) : Particles N where
  mass _ := 1
  potential x := coulomb nuclei x + nuclearRepulsion nuclei
  Allowed := Pauli up

/-- The same particles, with a further condition on their wave function. -/
def Particles.restrict {N : ℕ} (S : Particles N) (P : ((Fin N → Space) → ℝ) → Prop) : Particles N :=
  { S with Allowed := fun ψ => S.Allowed ψ ∧ P ψ }

/-- The same particles, with `V` added to their potential energy. -/
def Particles.perturb {N : ℕ} (S : Particles N) (V : (Fin N → Space) → ℝ) : Particles N :=
  { S with potential := fun x => S.potential x + V x }

/-- The energy levels, by the min-max principle. They are counted from 0, with multiplicity. -/
noncomputable def Particles.level {N : ℕ} (S : Particles N) (k : ℕ) : ℝ :=
  sInf {E | ∃ ψ : Fin (k + 1) → (Fin N → Space) → ℝ, ∀ c : Fin (k + 1) → ℝ, ∑ a, c a ^ 2 = 1 →
    S.IsState (∑ a, c a • ψ a) ∧ S.energy (∑ a, c a • ψ a) ≤ E}

noncomputable def mean {N : ℕ} (f ψ : (Fin N → Space) → ℝ) : ℝ :=
  ∫ x, f x * ψ x ^ 2

/-- The value of `A` in the ground state, or its least value if there are several: the lower limit of
`A ψ` as the energy of `ψ` tends to the lowest. -/
noncomputable def Particles.groundValue {N : ℕ} (S : Particles N) (A : ((Fin N → Space) → ℝ) → ℝ) : ℝ :=
  sSup {a | ∃ ε > 0, ∀ ψ, S.IsState ψ → S.energy ψ ≤ S.groundEnergy + ε → a ≤ A ψ}

/-- The ground-state energy with nuclei of the given charges at `R`. -/
noncomputable def surface (N up : ℕ) {M : ℕ} (charges : Fin M → ℝ) (R : Fin M → Space) : ℝ :=
  (molecule N up (List.ofFn fun a => (charges a, R a))).groundEnergy

noncomputable def energyAt : (Fin 5 → Space) → ℝ :=
  surface 16 8 ![9, 4, 1, 1, 1]

noncomputable def quantity : ℝ :=
  sInf (energyAt '' {R | Function.Injective R})

def Claim (bound : ℝ) : Prop :=
  bound ≤ quantity
```

No numerical facts are assumed, so `Facts` below is just `True`.

## Proof

Comments that start with `-->` or `/->` are Lean's own output: what is new in the first goal and its hypotheses before the next tactic, apart from very long entries. In them, … is a subterm that hasn't changed since that goal or hypothesis was last shown.

```lean
noncomputable section
set_option maxHeartbeats 2000000
set_option maxRecDepth 20000
def Good (R a b C:ℝ) : Prop := 0 ≤ b ∧ 0 ≤ C ∧ a*(1+b)=9 ∧ C=a*R*b+(b+b^2)/2 ∧
 3*C+C^2 ≤ (a*R)^2 ∧ 0 ≤ a*R-b/2-C ∧ b/4 ≤ (a*R-b/2-C)^2
lemma piece (R l b:ℝ) (hR:0<R) (h:l ≤ R)
 (H:let a:=9/(1+b); let C:=a*l*b+(b+b^2)/2
  0 ≤ b ∧ 3*C+C^2 ≤ (a*l)^2 ∧ 0 ≤ a*l-b/2-C ∧ b/4 ≤ (a*l-b/2-C)^2 ∧ 0 ≤ a-a*b ∧ 0 ≤ a^2-(a*b)^2 ∧ 0 ≤ 2*a^2*l-3*a*b-2*C*a*b)
 (e:32*(9/(1+b))^2*R ≤ 1220.5*R+81) : ∃ a b C,Good R a b C ∧ 32*a^2*R ≤ 1220.5*R+81 := by
  obtain ⟨h0,h1,h2,h3,h4,h5,h6⟩:=H
  --> h0 : 0 ≤ b
  --> h1 : 3 * (9 / (1 + b) * l * b + (b + b ^ 2) / 2) + (9 / (1 + b) * l * b + (b + b ^ 2) / 2) ^ 2 ≤ (9 / (1 + b) * l) ^ 2
  --> h2 : 0 ≤ 9 / (1 + b) * l - b / 2 - (9 / (1 + b) * l * b + (b + b ^ 2) / 2)
  --> h3 : b / 4 ≤ (9 / (1 + b) * l - b / 2 - (9 / (1 + b) * l * b + (b + b ^ 2) / 2)) ^ 2
  --> h4 : 0 ≤ 9 / (1 + b) - 9 / (1 + b) * b;  h5 : 0 ≤ (9 / (1 + b)) ^ 2 - (9 / (1 + b) * b) ^ 2
  --> h6 : 0 ≤ 2 * (9 / (1 + b)) ^ 2 * l - 3 * (9 / (1 + b)) * b - 2 * (9 / (1 + b) * l * b + (b + b ^ 2) / 2) * (9 / (1 + b)) * b
  have d:=sub_nonneg.2 h
  --> d : 0 ≤ R - l
  have:=mul_nonneg d h4
  --> this : 0 ≤ (R - l) * (9 / (1 + b) - 9 / (1 + b) * b)
  refine ⟨9/(1+b),b,_,⟨h0,?_,by field_simp,rfl,?_,by linarith,h3.trans (pow_le_pow_left₀ h2 (by linarith) 2)⟩,e⟩
  --> ⊢ 0 ≤ 9 / (1 + b) * R * b + (b + b ^ 2) / 2
  · positivity
  --> ⊢ 3 * (9 / (1 + b) * R * b + (b + b ^ 2) / 2) + (9 / (1 + b) * R * b + (b + b ^ 2) / 2) ^ 2 ≤ (9 / (1 + b) * R) ^ 2
  · linarith [mul_nonneg d h6,mul_nonneg (sq_nonneg (R-l)) h5]
lemma pick (R:ℝ) (hR:0<R) : ∃ a b C,Good R a b C ∧ 32*a^2*R ≤ 1220.5*R+81 := by
  have h:=hR
  rcases le_total R 0.059059 with g | h
  · exact piece R 0 0 hR (by linarith only [h]) (by norm_num) (by norm_num; linarith only [g])
  rcases le_total R 0.079771 with g | h
  · exact piece R 0.059059 0.07669 hR (by linarith only [h]) (by norm_num) (by norm_num; linarith only [g])
  rcases le_total R 0.092068 with g | h
  · exact piece R 0.079771 0.11091 hR (by linarith only [h]) (by norm_num) (by norm_num; linarith only [g])
  rcases le_total R 0.100316 with g | h
  · exact piece R 0.092068 0.13055 hR (by linarith only [h]) (by norm_num) (by norm_num; linarith only [g])
  rcases le_total R 0.106258 with g | h
  · exact piece R 0.100316 0.14335 hR (by linarith only [h]) (by norm_num) (by norm_num; linarith only [g])
  rcases le_total R 0.110756 with g | h
  … (350 more lines like those above)
  · exact piece R 0.351457 0.40733 hR (by linarith only [h]) (by norm_num) (by norm_num; linarith only [g])
  exact piece R 0.918273 0.475 hR (by linarith only [h]) (by norm_num) (by norm_num; linarith only [hR])

lemma alg {R a b C r s:ℝ} (G:Good R a b C) (hR:0<R) (hr:0<r) (hs:0<s) (hu:R ≤ r+s) (hv:|r-s| ≤ R) (e:ℝ) (he:0 ≤ e) :
 let P:=a-b/(r+s+R)-C/R^2*(r-s)
 let Q:=a-b/(r+s+R)+C/R^2*(r-s)
 let d:=b/(r+s+R)^2
 18/r+18/s-4*a^2  ≤  3*P/r+3*Q/s+(d-C/R^2-P/r-P^2)/r^2*(r^2-e)+(d-C/R^2-Q/s-Q^2)/s^2*(s^2-e)+(d+C/R^2-P*Q)/(r*s)*(r^2+s^2-2*e-R^2) := by
  intro P Q d
  --> P Q d : ℝ
  --> ⊢ 18 / r + 18 / s - 4 * a ^ 2 ≤ 3 * P / r + 3 * Q / s + (d - C / R ^ 2 - P / r - P ^ 2) / r ^ 2 * (r ^ 2 - e) + (d - C / R ^ 2 - Q / s - Q ^ 2) / s ^ 2 * (s ^ 2 - e) + (d + C / R ^ 2 - P * Q) / (r * s) * (r ^ 2 + s ^ 2 - 2 * e - R ^ 2)
  obtain ⟨hb,hC,h1,h2,h3,h4,h5⟩:=G
  --> hb : 0 ≤ b;  hC : 0 ≤ C;  h1 : a * (1 + b) = 9;  h2 : C = a * R * b + (b + b ^ 2) / 2
  --> h3 : 3 * C + C ^ 2 ≤ (a * R) ^ 2;  h4 : 0 ≤ a * R - b / 2 - C;  h5 : b / 4 ≤ (a * R - b / 2 - C) ^ 2
  obtain ⟨v1,v2⟩:=abs_le.1 hv
  --> v1 : -R ≤ r - s;  v2 : r - s ≤ R
  let m:=(a*R-b/2-C)/R
  have m0:0 ≤ m:=by positivity
  have me:m=a-b/(2*R)-C/R^2*R:=by unfold m;/-> ⊢ (a * R - b / 2 - C) / R = a - b / (2 * R) - C / R ^ 2 * R -/ field_simp
  have w:2*R ≤ r+s+R:=by linarith
  have bb:b/(r+s+R) ≤ b/(2*R):=by gcongr
  have c0:0 ≤ C/R^2:=by positivity
  have p:m ≤ P:=by unfold P;/-> ⊢ m ≤ a - b / (r + s + R) - C / R ^ 2 * (r - s) -/ linarith [mul_le_mul_of_nonneg_left v2 c0]
  have q:m ≤ Q:=by unfold Q;/-> ⊢ m ≤ a - b / (r + s + R) + C / R ^ 2 * (r - s) -/ linarith [mul_le_mul_of_nonneg_left v1 c0]
  have p0:=m0.trans p
  --> p0 : 0 ≤ P
  have q0:=m0.trans q
  --> q0 : 0 ≤ Q
  have dm:d ≤ m^2:=calc
    d ≤ b/(2*R)^2:=by unfold d;/-> ⊢ b / (r + s + R) ^ 2 ≤ b / (2 * R) ^ 2 -/ gcongr
    _=b/4/R^2:=by ring
    _ ≤ _:=by unfold m;rw [div_pow];/-> ⊢ b / 4 / R ^ 2 ≤ (a * R - b / 2 - C) ^ 2 / R ^ 2 -/ gcongr
  have z:d*(1/r+1/s)^2 ≤ (P/r+Q/s)^2:=calc
    _ ≤ m^2*(1/r+1/s)^2:=by gcongr
    _=(m/r+m/s)^2:=by ring
    _ ≤ _:=by gcongr
  have z':=sub_nonneg.2 z
  --> z' : 0 ≤ (P / r + Q / s) ^ 2 - d * (1 / r + 1 / s) ^ 2
  let t:=1-(r-s)^2/R^2
  have t0:0 ≤ t:=sub_nonneg.2 ((div_le_one (by positivity)).2 (sq_le_sq' v1 v2))
  have k:=sub_nonneg.2 h3
  --> k : 0 ≤ (a * R) ^ 2 - (3 * C + C ^ 2)
  have Z:0 ≤ e*(C/R^2*(1/r-1/s)^2+P/r^3+Q/s^3+((P/r+Q/s)^2-d*(1/r+1/s)^2))+(2*b^2*R/(r+s+R)+t*((a*R)^2-(3*C+C^2)+C^2*t))/(r*s):=by positivity
  rw [←sub_nonneg,show (18:ℝ)=2*(a*(1+b)) by linarith]
  --> ⊢ 0 ≤ … - (2 * (a * (1 + b)) / r + 2 * (a * (1 + b)) / s - 4 * a ^ 2)
  refine Z.trans_eq ?_
  --> ⊢ e * (C / R ^ 2 * (1 / r - 1 / s) ^ 2 + P / r ^ 3 + Q / s ^ 3 + ((P / r + Q / s) ^ 2 - d * (1 / r + 1 / s) ^ 2)) + (2 * b ^ 2 * R / (r + s + R) + t * ((a * R) ^ 2 - (3 * C + C ^ 2) + C ^ 2 * t)) / (r * s) = …
  simp only [P,Q,d,t,h2]
  field_simp
  ring
abbrev X:=Fin 16→Space
instance : (volume:Measure X).IsAddHaarMeasure := Measure.pi.isAddHaarMeasure _
abbrev ee (k:Fin 3):Space:=EuclideanSpace.single k 1
def rr (e:ℝ) (A y:Space):=√(‖y-A‖^2+e)
lemma ns (y:Space):‖y‖^2=y 0^2+y 1^2+y 2^2:=by
  simp [EuclideanSpace.norm_sq_eq,Fin.sum_univ_three]
lemma rd {e:ℝ} (he:0<e) (A y:Space) (k):HasDerivAt (fun t:ℝ=>rr e A (y+t•ee k)) ((y k-A k)/rr e A y) 0:=by
  have E (t:ℝ):‖y+t•ee k-A‖^2+e=t*(t+2*(y k-A k))+(‖y-A‖^2+e):=by
    rw [ns,ns];fin_cases k <;> simp [ee] <;> ring
  simp only [rr,E]
  have i:=hasDerivAt_id' (0:ℝ)
  refine (((i.fun_mul (i.add_const _)).add_const _).sqrt (by simp;positivity)).congr_deriv ?_
  simp;field_simp
lemma rl {e:ℝ} (he:0<e) (A B y:Space):|rr e A y-rr e B y| ≤ ‖A-B‖:=by
  have h:=abs_norm_sub_norm_le (⟨‖y-A‖,√e⟩:ℂ) ⟨‖y-B‖,√e⟩
  --> h : |‖{ re := ‖y - A‖, im := √e }‖ - ‖{ re := ‖y - B‖, im := √e }‖| ≤ ‖{ re := ‖y - A‖, im := √e } - { re := ‖y - B‖, im := √e }‖
  simp [Complex.norm_eq_sqrt_sq_add_sq,he.le,Real.sqrt_sq_eq_abs] at h
  --> h : |√(‖y - A‖ ^ 2 + e) - √(‖y - B‖ ^ 2 + e)| ≤ |‖y - A‖ - ‖y - B‖|
  refine h.trans ((abs_norm_sub_norm_le _ _).trans ?_)
  --> ⊢ ‖y - A - (y - B)‖ ≤ ‖A - B‖
  simp [norm_sub_rev]
lemma fld {R a b C e:ℝ} (G:Good R a b C) (hR:0<R) (he:0<e) (A B:Space) (E:‖A-B‖=R):
 ∃ F D:Fin 3→Space→ℝ,(∀k,Continuous (F k)) ∧ (∀k,Continuous (D k)) ∧ (∀k y,HasDerivAt (fun t:ℝ=>F k (y+t•ee k)) (D k y) 0) ∧ ∀y,18/rr e A y+18/rr e B y-4*a^2 ≤ ∑k,(D k y-F k y^2):=by
  let r:=rr e A
  let s:=rr e B
  have r0 y:0<r y:=by unfold r rr;/-> ⊢ 0 < √(‖y - A‖ ^ 2 + e) -/ positivity
  have s0 y:0<s y:=by unfold s rr;/-> ⊢ 0 < √(‖y - B‖ ^ 2 + e) -/ positivity
  have rc:Continuous r:=by unfold r rr;/-> ⊢ Continuous fun y => √(‖y - A‖ ^ 2 + e) -/ fun_prop
  have sc:Continuous s:=by unfold s rr;/-> ⊢ Continuous fun y => √(‖y - B‖ ^ 2 + e) -/ fun_prop
  let P y:=a-b/(r y+s y+R)-C/R^2*(r y-s y)
  let Q y:=a-b/(r y+s y+R)+C/R^2*(r y-s y)
  let n k (y:Space):=(y k-A k)/r y
  let m k (y:Space):=(y k-B k)/s y
  refine ⟨fun k y=>P y*n k y+Q y*m k y,fun k y=>b/(r y+s y+R)^2*(n k y+m k y)^2-C/R^2*(n k y-m k y)^2+P y*(1-n k y^2)/r y+Q y*(1-m k y^2)/s y,?_,?_,?_,?_⟩
  --> ⊢ ∀ (k : Fin 3), Continuous ((fun k y => P y * n k y + Q y * m k y) k)
  iterate 2
    intro k;simp only [P,Q,n,m]
    fun_prop (disch:=intro y;have:=r0 y;have:=s0 y;positivity)
  --> ⊢ ∀ (k : Fin 3) (y : Space), HasDerivAt (fun t => (fun k y => P y * n k y + Q y * m k y) k (y + t • ee k)) ((fun k y => b / (r y + s y + R) ^ 2 * (n k y + m k y) ^ 2 - C / R ^ 2 * (n k y - m k y) ^ 2 + P y * (1 - n k y ^ 2) / r y + Q y * (1 - m k y ^ 2) / s y) k y) 0
  · intro k y
    --> k : Fin 3;  y : Space
    have:=r0 y;have:=s0 y
    --> this✝ : 0 < r y;  this : 0 < s y
    have u:HasDerivAt (fun t:ℝ=>r (y+t•ee k)) (n k y) 0:=rd he A y k
    have v:HasDerivAt (fun t:ℝ=>s (y+t•ee k)) (m k y) 0:=rd he B y k
    have l (c:ℝ):HasDerivAt (fun t:ℝ=>(y+t•ee k) k-c) 1 0:=by
      convert ((hasDerivAt_id' (0:ℝ)).const_add (y k)).sub_const c using 1 <;> first | rfl | simp [ee]
    have f:=((hasDerivAt_const (0:ℝ) b).fun_div ((u.fun_add v).add_const R) (by simp;positivity)).const_sub a
    --> f : HasDerivAt (fun x => a - b / (r (y + x • ee k) + s (y + x • ee k) + R)) (-((0 * (r (y + 0 • ee k) + s (y + 0 • ee k) + R) - b * (n k y + m k y)) / (r (y + 0 • ee k) + s (y + 0 • ee k) + R) ^ 2)) 0
    have g:=(u.fun_sub v).const_mul (C/R^2)
    --> g : HasDerivAt (fun y_1 => C / R ^ 2 * (r (y + y_1 • ee k) - s (y + y_1 • ee k))) (C / R ^ 2 * (n k y - m k y)) 0
    refine (((f.fun_sub g).fun_mul ((l (A k)).fun_div u (r0 _).ne')).fun_add ((f.fun_add g).fun_mul ((l (B k)).fun_div v (s0 _).ne'))).congr_deriv ?_
    simp only [zero_smul,add_zero,P,Q,n,m]
    field_simp
    ring
  --> ⊢ ∀ (y : Space), … ≤ ∑ k, ((fun k y => b / (r y + s y + R) ^ 2 * (n k y + m k y) ^ 2 - C / R ^ 2 * (n k y - m k y) ^ 2 + P y * (1 - n k y ^ 2) / r y + Q y * (1 - m k y ^ 2) / s y) k y - (fun k y => P y * n k y + Q y * m k y) k y ^ 2)
  · intro y
    --> y : Space
    have l A:‖y-A‖ ≤ rr e A y:=Real.le_sqrt_of_sq_le (by linarith)
    have t:=dist_triangle_left A B y
    --> t : dist A B ≤ dist y A + dist y B
    simp only [dist_eq_norm] at t
    --> t : ‖A - B‖ ≤ ‖y - A‖ + ‖y - B‖
    refine (alg G hR (r0 y) (s0 y) (by unfold r s;linarith [l A,l B]) (E ▸ rl he A B y) e he.le).trans_eq ?_
    have u:r y^2-e=‖y-A‖^2:=sub_eq_of_eq_add (Real.sq_sqrt (by positivity))
    have v:s y^2-e=‖y-B‖^2:=sub_eq_of_eq_add (Real.sq_sqrt (by positivity))
    have w:r y^2+s y^2-2*e-R^2=‖y-A‖^2+‖y-B‖^2-‖A-B‖^2:=by rw [E];/-> ⊢ r y ^ 2 + s y ^ 2 - 2 * e - R ^ 2 = ‖y - A‖ ^ 2 + ‖y - B‖ ^ 2 - R ^ 2 -/ linarith
    rw [u,v,w]
    simp only [ns,Fin.sum_univ_three,P,Q,n,m,PiLp.sub_apply]
    generalize a-b/(r y+s y+R)-C/R^2*(r y-s y)=p
    --> p : ℝ  ⊢ (long)
    generalize a-b/(r y+s y+R)+C/R^2*(r y-s y)=q
    --> q : ℝ  ⊢ (long)
    generalize b/(r y+s y+R)^2=d
    --> d : ℝ  ⊢ (long)
    ring
lemma fld1 {e:ℝ} (he:0<e) (A:Space):
 ∃ F D:Fin 3→Space→ℝ,(∀k,Continuous (F k)) ∧ (∀k,Continuous (D k)) ∧ (∀k y,HasDerivAt (fun t:ℝ=>F k (y+t•ee k)) (D k y) 0) ∧ ∀y,18/rr e A y-81 ≤ ∑k,(D k y-F k y^2):=by
  have r0 y:0<rr e A y:=by unfold rr;positivity
  have rc:Continuous (rr e A):=by unfold rr;fun_prop
  refine ⟨fun k y=>9*((y k-A k)/rr e A y),fun k y=>9*(1-((y k-A k)/rr e A y)^2)/rr e A y,?_,?_,?_,?_⟩
  --> ⊢ ∀ (k : Fin 3), Continuous ((fun k y => 9 * ((y.ofLp k - A.ofLp k) / rr e A y)) k)
  iterate 2
    intro k
    fun_prop (disch:=intro y;exact (r0 y).ne')
  --> ⊢ ∀ (k : Fin 3) (y : Space), HasDerivAt (fun t => (fun k y => 9 * ((y.ofLp k - A.ofLp k) / rr e A y)) k (y + t • ee k)) ((fun k y => 9 * (1 - ((y.ofLp k - A.ofLp k) / rr e A y) ^ 2) / rr e A y) k y) 0
  · intro k y
    --> k : Fin 3;  y : Space
    have:=r0 y
    --> this : 0 < rr e A y
    have l (c:ℝ):HasDerivAt (fun t:ℝ=>(y+t•ee k) k-c) 1 0:=by
      convert ((hasDerivAt_id' (0:ℝ)).const_add (y k)).sub_const c using 1 <;> first | rfl | simp [ee]
    refine (((l (A k)).fun_div (rd he A y k) (r0 _).ne').const_mul 9).congr_deriv ?_
    --> ⊢ 9 * ((1 * rr e A (y + 0 • ee k) - ((y + 0 • ee k).ofLp k - A.ofLp k) * ((y.ofLp k - A.ofLp k) / rr e A y)) / rr e A (y + 0 • ee k) ^ 2) = … k y
    simp only [zero_smul,add_zero]
    --> ⊢ 9 * ((1 * rr e A y - (y.ofLp k - A.ofLp k) * ((y.ofLp k - A.ofLp k) / rr e A y)) / rr e A y ^ 2) = …
    field_simp
  --> ⊢ ∀ (y : Space), 18 / rr e A y - 81 ≤ ∑ k, ((fun k y => 9 * (1 - ((y.ofLp k - A.ofLp k) / rr e A y) ^ 2) / rr e A y) k y - (fun k y => 9 * ((y.ofLp k - A.ofLp k) / rr e A y)) k y ^ 2)
  · intro y
    --> y : Space
    have:=r0 y
    --> this : 0 < rr e A y
    have u:‖y-A‖^2/rr e A y^2 ≤ 1:=by
      rw [div_le_one (by positivity),rr,Real.sq_sqrt (by positivity)];/-> ⊢ ‖y - A‖ ^ 2 ≤ ‖y - A‖ ^ 2 + e -/ linarith
    have v:=mul_le_mul_of_nonneg_left u (show 0 ≤ 9/rr e A y+81 by positivity)
    --> v : (9 / rr e A y + 81) * (‖y - A‖ ^ 2 / rr e A y ^ 2) ≤ (9 / rr e A y + 81) * 1
    simp only [ns,Fin.sum_univ_three,PiLp.sub_apply] at v ⊢
    --> v : (9 / rr e A y + 81) * (((y.ofLp 0 - A.ofLp 0) ^ 2 + (y.ofLp 1 - A.ofLp 1) ^ 2 + (y.ofLp 2 - A.ofLp 2) ^ 2) / rr e A y ^ 2) ≤ (9 / rr e A y + 81) * 1
    --> ⊢ 18 / rr e A y - 81 ≤ 9 * (1 - ((y.ofLp 0 - A.ofLp 0) / rr e A y) ^ 2) / rr e A y - (9 * ((y.ofLp 0 - A.ofLp 0) / rr e A y)) ^ 2 + (9 * (1 - ((y.ofLp 1 - A.ofLp 1) / rr e A y) ^ 2) / rr e A y - (9 * ((y.ofLp 1 - A.ofLp 1) / rr e A y)) ^ 2) + (9 * (1 - ((y.ofLp 2 - A.ofLp 2) / rr e A y) ^ 2) / rr e A y - (9 * ((y.ofLp 2 - A.ofLp 2) / rr e A y)) ^ 2)
    ring_nf at v ⊢
    linarith
def dd (f:X→ℝ) (i:Fin 16) (k:Fin 3) (x:X):=fderiv ℝ f x (Pi.single i (ee k))
lemma ic {f g:X→ℝ} (h:HasCompactSupport f) (c:Continuous g) (z:∀x,f x=0 → g x=0):Integrable g:=
  c.integrable_of_hasCompactSupport (h.mono fun x=>mt (z x))
lemma ke (f:X→ℝ):kinetic (fun _=>1) f=fun x=>(∑i,∑k,dd f i k x^2)/2:=by
  ext x;/-> x : Fin 16 → Space  ⊢ kinetic (fun x => 1) f x = (∑ i, ∑ k, dd f i k x ^ 2) / 2 -/ simp [kinetic,dd,Finset.sum_div]
section
variable {f:X→ℝ} (c:ContDiff ℝ (⊤:ℕ∞) f) (h:HasCompactSupport f)
include c h
lemma dc (i k):Continuous (dd f i k):=(c.continuous_fderiv (by simp)).clm_apply continuous_const
lemma di (i k):Integrable fun x=>dd f i k x^2:=
  ic (f:=dd f i k) (h.fderiv_apply ℝ _) ((dc c h i k).pow 2) (by simp)
lemma wi {g:X→ℝ} (u:Continuous g):Integrable fun x=>g x*f x^2:=
  ic h (u.mul (c.continuous.pow 2)) (by simp +contextual)
lemma ki:Integrable (kinetic (fun _=>1) f):=by
  rw [ke];/-> ⊢ Integrable (fun x => (∑ i, ∑ k, dd f i k x ^ 2) / 2) volume -/ exact (integrable_finset_sum _ fun i _=>integrable_finset_sum _ fun k _=>di c h i k).div_const _
lemma ibp (i k) {F D:Space→ℝ} (u:Continuous F) (v:Continuous D) (d:∀y,HasDerivAt (fun t:ℝ=>F (y+t•ee k)) (D y) 0):
 ∫x,(D (x i)-F (x i)^2)*f x^2 ≤ ∫x,dd f i k x^2:=by
  have c0:=c.continuous
  --> c0 : Continuous f
  have c1:=dc c h i k
  --> c1 : Continuous (dd f i k)
  have I:Integrable fun x=>F (x i)*(2*f x*dd f i k x):=ic h (by fun_prop) (by simp +contextual)
  have J:Integrable fun x=>D (x i)*f x^2:=wi c h (by fun_prop)
  have E:∫x,F (x i)*(2*f x*dd f i k x)= -∫x,D (x i)*f x^2:=by
    apply integral_bilinear_hasLineDerivAt_right_eq_neg_left_of_integrable (B:=ContinuousLinearMap.mul ℝ ℝ) (f:=fun x:X=>F (x i)) (f':=fun x:X=>D (x i)) (g:=fun x=>f x^2) (g':=fun x=>2*f x*dd f i k x) (v:=Pi.single i (ee k)) J I (wi c h (by fun_prop))
    --> ⊢ ∀ x ∈ tsupport fun x => f x ^ 2, HasLineDerivAt ℝ (fun x => F (x i)) (D (x i)) x (Pi.single i (ee k))
    · intro x _;/-> x : X;  a✝ : x ∈ tsupport fun x => f x ^ 2 -/ simpa [HasLineDerivAt] using d (x i)
    --> ⊢ ∀ x ∈ tsupport fun x => F (x i), HasLineDerivAt ℝ (fun x => f x ^ 2) (2 * f x * dd f i k x) x (Pi.single i (ee k))
    · intro x _
      --> x : X;  a✝ : x ∈ tsupport fun x => F (x i)
      have z:=(c.differentiable (by simp) x).hasFDerivAt.hasLineDerivAt (Pi.single i (ee k))
      --> z : HasLineDerivAt ℝ f ((fderiv ℝ f x) (Pi.single i (ee k))) x (Pi.single i (ee k))
      exact (HasDerivAt.fun_pow z 2).congr_deriv (by simp [dd])
  have z:=integral_mono (wi c h (g:=fun x=>D (x i)-F (x i)^2) (by fun_prop)) ((di c h i k).add (I.add J)) (fun x=>by
    --> x : X
    --> ⊢ (D (x i) - F (x i) ^ 2) * f x ^ 2 ≤ ((fun x => dd f i k x ^ 2) + ((fun x => F (x i) * (2 * f x * dd f i k x)) + fun x => D (x i) * f x ^ 2)) x
    simp only [Pi.add_apply];/-> ⊢ (D (x i) - F (x i) ^ 2) * f x ^ 2 ≤ dd f i k x ^ 2 + (F (x i) * (2 * f x * dd f i k x) + D (x i) * f x ^ 2) -/ linarith [sq_nonneg (dd f i k x+F (x i)*f x)])
  --> z : ∫ (x : X), (D (x i) - F (x i) ^ 2) * f x ^ 2 ≤ ∫ (x : X), ((fun x => dd f i k x ^ 2) + ((fun x => F (x i) * (2 * f x * dd f i k x)) + fun x => D (x i) * f x ^ 2)) x
  rw [integral_add' (di c h i k) (I.add J),integral_add' I J] at z
  --> z : … ≤ (∫ (a : X), dd f i k a ^ 2) + ((∫ (a : X), F (a i) * (2 * f a * dd f i k a)) + ∫ (a : X), D (a i) * f a ^ 2)
  linarith
lemma one (N:∫x,f x^2=1) (A:Space) (i):
 ∃ g:X→ℝ,Integrable g ∧ (∫x,g x) ≤ (∑k,∫x,dd f i k x^2)+81 ∧ ∀x,g x=(18/‖x i-A‖)*f x^2:=by
  let W e (x:X):=(18/rr e A (x i))*f x^2
  let M:=(∑k,∫x,dd f i k x^2)+81
  have W0 e:0 ≤ᵐ[volume] W e:=ae_of_all _ fun x=>by simp only [W,rr,Pi.zero_apply];/-> e : ℝ;  x : X  ⊢ 0 ≤ 18 / √(‖x i - A‖ ^ 2 + e) * f x ^ 2 -/ positivity
  have Wm e:Measurable (W e):=by have:=c.continuous.measurable;unfold W rr;/-> this : Measurable f  ⊢ Measurable fun x => 18 / √(‖x i - A‖ ^ 2 + e) * f x ^ 2 -/ fun_prop
  have H e (he:0<e):∫⁻x,ENNReal.ofReal (W e x) ≤ .ofReal M:=by
    have I:Integrable (W e):=wi c h (by unfold rr;/-> ⊢ Continuous fun x => 18 / √(‖x i - A‖ ^ 2 + e) -/ fun_prop (disch:=intro x;/-> x : X  ⊢ √(‖x i - A‖ ^ 2 + e) ≠ 0 -/ positivity))
    rw [←ofReal_integral_eq_lintegral_ofReal I (W0 e)]
    --> ⊢ ENNReal.ofReal (∫ (x : X), W e x) ≤ ENNReal.ofReal M
    apply ENNReal.ofReal_le_ofReal
    --> ⊢ ∫ (x : X), W e x ≤ M
    obtain ⟨F,D,u,v,d,l⟩:=fld1 he A
    --> F D : Fin 3 → Space → ℝ;  u : ∀ (k : Fin 3), Continuous (F k);  v : ∀ (k : Fin 3), Continuous (D k)
    --> d : ∀ (k : Fin 3) (y : Space), HasDerivAt (fun t => F k (y + t • ee k)) (D k y) 0
    --> l : ∀ (y : Space), 18 / rr e A y - 81 ≤ ∑ k, (D k y - F k y ^ 2)
    have J k (_:k∈Finset.univ):=wi c h (g:=fun x=>D k (x i)-F k (x i)^2) (by fun_prop)
    --> J : ∀ k ∈ Finset.univ, Integrable (fun x => (D k (x i) - F k (x i) ^ 2) * f x ^ 2) volume
    have K:=wi c h (continuous_const (y:=(81:ℝ)))
    --> K : Integrable (fun x => 81 * f x ^ 2) volume
    have S:=integrable_finset_sum _ J
    --> S : Integrable (fun a => ∑ i_1, (D i_1 (a i) - F i_1 (a i) ^ 2) * f a ^ 2) volume
    refine (integral_mono I (S.add K) fun x=>?_).trans ?_
    --> x : X
    --> ⊢ W e x ≤ ((fun a => ∑ i_1, (D i_1 (a i) - F i_1 (a i) ^ 2) * f a ^ 2) + fun x => 81 * f x ^ 2) x
    · simp only [Pi.add_apply,←Finset.sum_mul,W]
      --> ⊢ 18 / rr e A (x i) * f x ^ 2 ≤ (∑ i_1, (D i_1 (x i) - F i_1 (x i) ^ 2)) * f x ^ 2 + 81 * f x ^ 2
      linarith [mul_le_mul_of_nonneg_right (l (x i)) (sq_nonneg (f x))]
    --> ⊢ ∫ (x : X), ((fun a => ∑ i_1, (D i_1 (a i) - F i_1 (a i) ^ 2) * f a ^ 2) + fun x => 81 * f x ^ 2) x ≤ M
    rw [integral_add' S K,integral_finset_sum _ J,integral_const_mul,N,mul_one]
    --> ⊢ (∑ i_1, ∫ (a : X), (D i_1 (a i) - F i_1 (a i) ^ 2) * f a ^ 2) + 81 ≤ M
    exact add_le_add (Finset.sum_le_sum fun k _=>ibp c h i k (u k) (v k) (d k)) le_rfl
  have Z:∫⁻x,ENNReal.ofReal (W 0 x) ≤ .ofReal M:=by
    refine le_trans (le_of_eq (lintegral_congr_ae ?_)) ((lintegral_liminf_le (u:=Filter.atTop) fun n:ℕ=>(Wm (1/(n+1))).ennreal_ofReal).trans (Filter.liminf_le_of_frequently_le' (.of_forall fun n=>H _ (by positivity))))
    --> ⊢ (fun x => ENNReal.ofReal (W 0 x)) =ᵐ[volume] fun a => Filter.liminf (fun i => ENNReal.ofReal (W (1 / (↑i + 1)) a)) Filter.atTop
    have ae A:∀ᵐ x:X,x i≠A:=Measure.ae_eval_ne (fun _:Fin 16=>(volume:Measure Space)) i A
    filter_upwards [ae A] with x p
    --> x : X;  p : x i ≠ A
    --> ⊢ ENNReal.ofReal (W 0 x) = Filter.liminf (fun i => ENNReal.ofReal (W (1 / (↑i + 1)) x)) Filter.atTop
    have t:ContinuousAt (fun e=>W e x) 0:=by
      unfold W rr;/-> ⊢ ContinuousAt (fun e => 18 / √(‖x i - A‖ ^ 2 + e) * f x ^ 2) 0 -/ fun_prop (disch:=simpa [sub_eq_zero])
    exact (ENNReal.tendsto_ofReal (t.tendsto.comp tendsto_one_div_add_atTop_nhds_zero_nat)).liminf_eq.symm
  have I:Integrable (W 0):=⟨(Wm 0).aestronglyMeasurable,(hasFiniteIntegral_iff_ofReal (W0 0)).2 (Z.trans_lt ENNReal.ofReal_lt_top)⟩
  rw [←ofReal_integral_eq_lintegral_ofReal I (W0 0),ENNReal.ofReal_le_ofReal_iff (by positivity)] at Z
  --> Z : ∫ (x : X), W 0 x ≤ M
  exact ⟨_,I,Z,fun x=>by simp [W,rr]⟩
lemma two (N:∫x,f x^2=1) (A B:Space) (ne:A≠B) (i):
 ∃ g:X→ℝ,Integrable g ∧ (∫x,g x) ≤ (∑k,∫x,dd f i k x^2)+1220.5/8 ∧ ∀x,g x=(18/‖x i-A‖+18/‖x i-B‖-81/‖A-B‖/8)*f x^2:=by
  have R:0<‖A-B‖:=norm_pos_iff.2 (sub_ne_zero.2 ne)
  obtain ⟨a,b,C,G,L⟩:=pick _ R
  --> a b C : ℝ;  G : Good ‖A - B‖ a b C;  L : 32 * a ^ 2 * ‖A - B‖ ≤ 1220.5 * ‖A - B‖ + 81
  let W e (x:X):=(18/rr e A (x i)+18/rr e B (x i))*f x^2
  let M:=(∑k,∫x,dd f i k x^2)+4*a^2
  have W0 e:0 ≤ᵐ[volume] W e:=ae_of_all _ fun x=>by simp only [W,rr,Pi.zero_apply];/-> e : ℝ;  x : X  ⊢ 0 ≤ (18 / √(‖x i - A‖ ^ 2 + e) + 18 / √(‖x i - B‖ ^ 2 + e)) * f x ^ 2 -/ positivity
  have Wm e:Measurable (W e):=by have:=c.continuous.measurable;unfold W rr;/-> this : Measurable f  ⊢ Measurable fun x => (18 / √(‖x i - A‖ ^ 2 + e) + 18 / √(‖x i - B‖ ^ 2 + e)) * f x ^ 2 -/ fun_prop
  have H e (he:0<e):∫⁻x,ENNReal.ofReal (W e x) ≤ .ofReal M:=by
    have I:Integrable (W e):=wi c h (by unfold rr;/-> ⊢ Continuous fun x => 18 / √(‖x i - A‖ ^ 2 + e) + 18 / √(‖x i - B‖ ^ 2 + e) -/ fun_prop (disch:=intro x;positivity))
    rw [←ofReal_integral_eq_lintegral_ofReal I (W0 e)]
    --> ⊢ ENNReal.ofReal (∫ (x : X), W e x) ≤ ENNReal.ofReal M
    apply ENNReal.ofReal_le_ofReal
    --> ⊢ ∫ (x : X), W e x ≤ M
    obtain ⟨F,D,u,v,d,l⟩:=fld G R he A B rfl
    --> F D : Fin 3 → Space → ℝ;  u : ∀ (k : Fin 3), Continuous (F k);  v : ∀ (k : Fin 3), Continuous (D k)
    --> d : ∀ (k : Fin 3) (y : Space), HasDerivAt (fun t => F k (y + t • ee k)) (D k y) 0
    --> l : ∀ (y : Space), 18 / rr e A y + 18 / rr e B y - 4 * a ^ 2 ≤ ∑ k, (D k y - F k y ^ 2)
    have J k (_:k∈Finset.univ):=wi c h (g:=fun x=>D k (x i)-F k (x i)^2) (by fun_prop)
    --> J : ∀ k ∈ Finset.univ, Integrable (fun x => (D k (x i) - F k (x i) ^ 2) * f x ^ 2) volume
    have K:=wi c h (continuous_const (y:=4*a^2))
    --> K : Integrable (fun x => 4 * a ^ 2 * f x ^ 2) volume
    have S:=integrable_finset_sum _ J
    --> S : Integrable (fun a => ∑ i_1, (D i_1 (a i) - F i_1 (a i) ^ 2) * f a ^ 2) volume
    refine (integral_mono I (S.add K) fun x=>?_).trans ?_
    --> x : X
    --> ⊢ W e x ≤ ((fun a => ∑ i_1, (D i_1 (a i) - F i_1 (a i) ^ 2) * f a ^ 2) + fun x => 4 * a ^ 2 * f x ^ 2) x
    · simp only [Pi.add_apply,←Finset.sum_mul,W]
      --> ⊢ (18 / rr e A (x i) + 18 / rr e B (x i)) * f x ^ 2 ≤ (∑ i_1, (D i_1 (x i) - F i_1 (x i) ^ 2)) * f x ^ 2 + 4 * a ^ 2 * f x ^ 2
      linarith [mul_le_mul_of_nonneg_right (l (x i)) (sq_nonneg (f x))]
    --> ⊢ ∫ (x : X), ((fun a => ∑ i_1, (D i_1 (a i) - F i_1 (a i) ^ 2) * f a ^ 2) + fun x => 4 * a ^ 2 * f x ^ 2) x ≤ M
    rw [integral_add' S K,integral_finset_sum _ J,integral_const_mul,N,mul_one]
    --> ⊢ (∑ i_1, ∫ (a : X), (D i_1 (a i) - F i_1 (a i) ^ 2) * f a ^ 2) + 4 * a ^ 2 ≤ M
    exact add_le_add (Finset.sum_le_sum fun k _=>ibp c h i k (u k) (v k) (d k)) le_rfl
  have Z:∫⁻x,ENNReal.ofReal (W 0 x) ≤ .ofReal M:=by
    refine le_trans (le_of_eq (lintegral_congr_ae ?_)) ((lintegral_liminf_le (u:=Filter.atTop) fun n:ℕ=>(Wm (1/(n+1))).ennreal_ofReal).trans (Filter.liminf_le_of_frequently_le' (.of_forall fun n=>H _ (by positivity))))
    --> ⊢ (fun x => ENNReal.ofReal (W 0 x)) =ᵐ[volume] fun a => Filter.liminf (fun i => ENNReal.ofReal (W (1 / (↑i + 1)) a)) Filter.atTop
    have ae A:∀ᵐ x:X,x i≠A:=Measure.ae_eval_ne (fun _:Fin 16=>(volume:Measure Space)) i A
    filter_upwards [ae A,ae B] with x p q
    --> x : X;  p : x i ≠ A;  q : x i ≠ B
    --> ⊢ ENNReal.ofReal (W 0 x) = Filter.liminf (fun i => ENNReal.ofReal (W (1 / (↑i + 1)) x)) Filter.atTop
    have t:ContinuousAt (fun e=>W e x) 0:=by
      unfold W rr;/-> ⊢ ContinuousAt (fun e => (18 / √(‖x i - A‖ ^ 2 + e) + 18 / √(‖x i - B‖ ^ 2 + e)) * f x ^ 2) 0 -/ fun_prop (disch:=simpa [sub_eq_zero])
    exact (ENNReal.tendsto_ofReal (t.tendsto.comp tendsto_one_div_add_atTop_nhds_zero_nat)).liminf_eq.symm
  have I:Integrable (W 0):=⟨(Wm 0).aestronglyMeasurable,(hasFiniteIntegral_iff_ofReal (W0 0)).2 (Z.trans_lt ENNReal.ofReal_lt_top)⟩
  rw [←ofReal_integral_eq_lintegral_ofReal I (W0 0),ENNReal.ofReal_le_ofReal_iff (by positivity)] at Z
  --> Z : ∫ (x : X), W 0 x ≤ M
  have K:=wi c h (continuous_const (y:=81/‖A-B‖/8))
  --> K : Integrable (fun x => 81 / ‖A - B‖ / 8 * f x ^ 2) volume
  refine ⟨_,I.sub K,?_,fun x=>by simp [W,rr,sub_mul]⟩
  --> ⊢ ∫ (x : X), (W 0 - fun x => 81 / ‖A - B‖ / 8 * f x ^ 2) x ≤ (∑ k, ∫ (x : X), dd f i k x ^ 2) + 1220.5 / 8
  rw [integral_sub' I K,integral_const_mul,N]
  --> ⊢ (∫ (a : X), W 0 a) - 81 / ‖A - B‖ / 8 * 1 ≤ (∑ k, ∫ (x : X), dd f i k x ^ 2) + 1220.5 / 8
  have:32*a^2-1220.5 ≤ 81/‖A-B‖:=(le_div_iff₀ R).2 (by linarith)
  unfold M at Z;/-> Z : ∫ (x : X), W 0 x ≤ (∑ k, ∫ (x : X), dd f i k x ^ 2) + 4 * a ^ 2 -/ linarith
end
def nu (R:Fin 5→Space):=List.ofFn fun a=>((![9,4,1,1,1]:Fin 5→ℝ) a,R a)
lemma nue (R):nu R=[(9,R 0),(4,R 1),(1,R 2),(1,R 3),(1,R 4)]:=rfl
abbrev mol (R):=molecule 16 8 (nu R)
lemma low (R) (j:Function.Injective R):∀E∈(mol R).energy '' {f|(mol R).IsState f},-1093.28 ≤ E:=by
  rintro _ ⟨f,⟨c,h,-,N⟩,rfl⟩
  --> f : (Fin 16 → Space) → ℝ;  c : ContDiff ℝ (↑⊤) f;  h : HasCompactSupport f
  --> N : ∫ (x : Fin 16 → Space), f x ^ 2 = 1  ⊢ -1093.28 ≤ (mol R).energy f
  unfold Particles.energy
  --> ⊢ -1093.28 ≤ ∫ (x : Fin 16 → Space), kinetic (mol R).mass f x + (mol R).potential x * f x ^ 2
  by_cases I:Integrable fun x=>kinetic (mol R).mass f x+(mol R).potential x*f x^2
  swap
  --> I : ¬Integrable (fun x => kinetic (mol R).mass f x + (mol R).potential x * f x ^ 2) volume
  · rw [integral_undef I];/-> ⊢ -1093.28 ≤ 0 -/ norm_num
  --> I : Integrable (fun x => kinetic (mol R).mass f x + (mol R).potential x * f x ^ 2) volume
  choose g2 i2 l2 ge using fun a:Fin 4=>two c h N (R 0) (R a.succ) (j.ne (Fin.succ_ne_zero a).symm)
  --> g2 : Fin 4 → Fin 16 → X → ℝ;  i2 : ∀ (a : Fin 4) (i : Fin 16), Integrable (g2 a i) volume
  --> l2 : ∀ (a : Fin 4) (i : Fin 16), ∫ (x : X), g2 a i x ≤ (∑ k, ∫ (x : X), dd f i k x ^ 2) + 1220.5 / 8
  --> ge : ∀ (a : Fin 4) (i : Fin 16) (x : X), g2 a i x = (18 / ‖x i - R 0‖ + 18 / ‖x i - R a.succ‖ - 81 / ‖R 0 - R a.succ‖ / 8) * f x ^ 2
  choose g1 i1 l1 e1 using one c h N (R 0)
  --> g1 : Fin 16 → X → ℝ;  i1 : ∀ (i : Fin 16), Integrable (g1 i) volume
  --> l1 : ∀ (i : Fin 16), ∫ (x : X), g1 i x ≤ (∑ k, ∫ (x : X), dd f i k x ^ 2) + 81
  --> e1 : ∀ (i : Fin 16) (x : X), g1 i x = 18 / ‖x i - R 0‖ * f x ^ 2
  let g:=![g1,g2 0,g2 1,g2 2,g2 3]
  let z:Fin 5→ℝ:=![81,2441/16,2441/16,2441/16,2441/16]
  have gi a i:Integrable (g a i):=by
    fin_cases a
    --> ⊢ Integrable (g ((fun i => i) ⟨0, ⋯⟩) i) volume
    exacts [i1 i,i2 0 i,i2 1 i,i2 2 i,i2 3 i]
  have gl a i:(∫x,g a i x) ≤ (∑k,∫x,dd f i k x^2)+z a:=by
    fin_cases a <;> simp [g,z] <;> linarith [l1 i,l2 0 i,l2 1 i,l2 2 i,l2 3 i]
  let w:Fin 5→ℝ:=![2/18,4/18,1/18,1/18,1/18]
  have D i:=integrable_finset_sum Finset.univ fun k _=>di c h i k
  --> D : ∀ (i : Fin 16), Integrable (fun a => ∑ i_1, dd f i i_1 a ^ 2) volume
  have J i a (_:a∈Finset.univ):Integrable fun x=>w a*((∑k,dd f i k x^2)-g a i x):=((D i).sub (gi a i)).const_mul _
  have K i (_:i∈Finset.univ):=integrable_finset_sum _ (J i)
  --> K : ∀ i ∈ Finset.univ, Integrable (fun a => ∑ i_1, w i_1 * (∑ k, dd f i k a ^ 2 - g i_1 i a)) volume
  refine le_trans ?_ (integral_mono (integrable_finset_sum _ K) I fun x=>?_)
  --> ⊢ -1093.28 ≤ ∫ (x : Fin 16 → Space), ∑ i, ∑ i_1, w i_1 * (∑ k, dd f i k x ^ 2 - g i_1 i x)
  · rw [integral_finset_sum _ K]
    --> ⊢ -1093.28 ≤ ∑ i, ∫ (a : X), ∑ i_1, w i_1 * (∑ k, dd f i k a ^ 2 - g i_1 i a)
    refine le_trans (b:=∑i:Fin 16,∑a,w a*(-z a)) (by norm_num [z,w,Fin.sum_univ_succ]) (Finset.sum_le_sum fun i _=>?_)
    --> i : Fin 16;  x✝ : i ∈ Finset.univ
    --> ⊢ ∑ a, w a * -z a ≤ ∫ (a : X), ∑ i_1, w i_1 * (∑ k, dd f i k a ^ 2 - g i_1 i a)
    rw [integral_finset_sum _ (J i)]
    --> ⊢ ∑ a, w a * -z a ≤ ∑ i_1, ∫ (a : X), w i_1 * (∑ k, dd f i k a ^ 2 - g i_1 i a)
    refine Finset.sum_le_sum fun a _=>?_
    --> a : Fin 5;  x✝ : a ∈ Finset.univ
    --> ⊢ w a * -z a ≤ ∫ (a_1 : X), w a * (∑ k, dd f i k a_1 ^ 2 - g a i a_1)
    rw [integral_const_mul,integral_sub (D i) (gi a i),integral_finset_sum _ fun k _=>di c h i k]
    --> ⊢ w a * -z a ≤ w a * ((∑ i_1, ∫ (a : X), dd f i i_1 a ^ 2) - ∫ (a_1 : X), g a i a_1)
    exact mul_le_mul_of_nonneg_left (by linarith [gl a i]) (by fin_cases a <;> norm_num [w])
  --> x : Fin 16 → Space  ⊢ ∑ i, ∑ i_1, w i_1 * (∑ k, dd f i k x ^ 2 - g i_1 i x) ≤ …
  have E:nuclearRepulsion (nu R)=∑i:Fin 16,nuclearRepulsion (nu R)/16:=by simp;/-> ⊢ nuclearRepulsion (nu R) = 16 * (nuclearRepulsion (nu R) / 16) -/ ring
  simp only [mol,molecule,ke,coulomb]
  --> ⊢ … ≤ (∑ i, ∑ k, dd f i k x ^ 2) / 2 + (∑ i, (∑ j < i, 1 / ‖x i - x j‖ - (List.map (fun n => n.1 / ‖x i - n.2‖) (nu R)).sum) + nuclearRepulsion (nu R)) * f x ^ 2
  rw [E,←Finset.sum_add_distrib,Finset.sum_mul,Finset.sum_div,←Finset.sum_add_distrib]
  --> ⊢ … ≤ ∑ x_1, ((∑ k, dd f x_1 k x ^ 2) / 2 + (∑ j < x_1, 1 / ‖x x_1 - x j‖ - (List.map (fun n => n.1 / ‖x x_1 - n.2‖) (nu R)).sum + nuclearRepulsion (nu R) / 16) * f x ^ 2)
  refine Finset.sum_le_sum fun i _=>?_
  --> i : Fin 16;  x✝ : i ∈ Finset.univ
  --> ⊢ … ≤ (∑ k, dd f i k x ^ 2) / 2 + (∑ j < i, 1 / ‖x i - x j‖ - (List.map (fun n => n.1 / ‖x i - n.2‖) (nu R)).sum + nuclearRepulsion (nu R) / 16) * f x ^ 2
  have p:0 ≤ ((∑j∈Finset.Iio i,1/‖x i-x j‖)+(4/‖R 1-R 2‖+4/‖R 1-R 3‖+4/‖R 1-R 4‖+1/‖R 2-R 3‖+1/‖R 2-R 4‖+1/‖R 3-R 4‖)/16)*f x^2:=by positivity
  simp [g,e1,ge,w,nue,nuclearRepulsion,List.ofFn_succ,Fin.sum_univ_succ,div_eq_mul_inv] at p ⊢
  --> p : 0 ≤ (∑ x_1 < i, ‖x i - x x_1‖⁻¹ + (4 * ‖R 1 - R 2‖⁻¹ + 4 * ‖R 1 - R 3‖⁻¹ + 4 * ‖R 1 - R 4‖⁻¹ + ‖R 2 - R 3‖⁻¹ + ‖R 2 - R 4‖⁻¹ + ‖R 3 - R 4‖⁻¹) * 16⁻¹) * f x ^ 2
  --> ⊢ (long)
  linarith
def pt (n:ℕ):Space:=(3*n:ℝ)•ee 0
lemma pd {n m:ℕ} (h:n≠m):3 ≤ dist (pt n) (pt m):=by
  have:(1:ℝ) ≤ |(n:ℝ)-m|:=Nat.pairwise_one_le_dist h
  rw [dist_eq_norm,pt,pt,←sub_smul,←mul_sub,norm_smul]
  --> ⊢ 3 ≤ ‖3 * (↑n - ↑m)‖ * ‖ee 0‖
  simpa [ee] using this
lemma seed:∃f:X→ℝ,ContDiff ℝ (⊤:ℕ∞) f ∧ HasCompactSupport f ∧ Pauli 8 f ∧ (∃x,f x≠0) ∧ ∀x,f x≠0→∀i j,i≠j→1 ≤ ‖x i-x j‖:=by
  let p:X:=fun i=>pt i
  let b:ContDiffBump p:=⟨1/2,1,by norm_num,by norm_num⟩
  have B (x:X) (h:b x≠0) (i:Fin 16):dist (x i) (pt i)<1:=
    (dist_le_pi_dist x p i).trans_lt (not_le.1 fun z=>h (b.zero_of_le_dist z))
  let f (x:X):ℝ:=∑s:Equiv.Perm (Fin 16),((s.sign:ℤ):ℝ)*b (fun i=>x (s i))
  have S x (h:f x≠0):∃s:Equiv.Perm (Fin 16),∀i,dist (x i) (pt (s i))<1:=by
    obtain ⟨s,-,z⟩:=Finset.exists_ne_zero_of_sum_ne_zero h
    --> s : Equiv.Perm (Fin 16);  z : (↑↑(Equiv.Perm.sign s) * ↑b fun i => x (s i)) ≠ 0
    exact ⟨s.symm,fun i=>by simpa using B _ (right_ne_zero_of_mul z) (s.symm i)⟩
  refine ⟨f,ContDiff.sum fun s _=>contDiff_const.mul (b.contDiff.comp (by fun_prop)),?_,?_,⟨p,?_⟩,?_⟩
  --> ⊢ HasCompactSupport f
  · refine .of_support_subset_isCompact (isCompact_closedBall 0 (‖p‖+1)) fun x h=>?_
    --> x : X;  h : x ∈ Function.support f  ⊢ x ∈ Metric.closedBall 0 (‖p‖ + 1)
    obtain ⟨s,z⟩:=S x h
    --> s : Equiv.Perm (Fin 16);  z : ∀ (i : Fin 16), dist (x i) (pt ↑(s i)) < 1
    rw [mem_closedBall_zero_iff,pi_norm_le_iff_of_nonneg (by positivity)]
    --> ⊢ ∀ (i : Fin 16), ‖x i‖ ≤ ‖p‖ + 1
    intro i
    --> i : Fin 16
    have:‖x i-p (s i)‖<1:=by rw [←dist_eq_norm];/-> ⊢ dist (x i) (p (s i)) < 1 -/ exact z i
    linarith [norm_le_pi_norm p (s i),norm_sub_norm_le (x i) (p (s i))]
  --> ⊢ Pauli 8 f
  · intro i j h _ x
    --> i j : Fin 16;  h : i ≠ j;  a✝ : ↑i < 8 ↔ ↑j < 8;  x : Fin 16 → Space
    --> ⊢ f (x ∘ ⇑(Equiv.swap i j)) = -f x
    unfold f
    --> ⊢ (∑ s, ↑↑(Equiv.Perm.sign s) * ↑b fun i_1 => (x ∘ ⇑(Equiv.swap i j)) (s i_1)) = -∑ s, ↑↑(Equiv.Perm.sign s) * ↑b fun i => x (s i)
    rw [←Finset.sum_neg_distrib]
    --> ⊢ … = ∑ x_1, -(↑↑(Equiv.Perm.sign x_1) * ↑b fun i => x (x_1 i))
    refine Fintype.sum_equiv (Equiv.mulLeft (Equiv.swap i j)) _ _ fun s=>?_
    --> s : Equiv.Perm (Fin 16)
    --> ⊢ (↑↑(Equiv.Perm.sign s) * …) = -(↑↑(Equiv.Perm.sign ((Equiv.mulLeft (Equiv.swap i j)) s)) * ↑b fun i_1 => x (((Equiv.mulLeft (Equiv.swap i j)) s) i_1))
    simp [h]
  --> ⊢ f p ≠ 0
  · unfold f
    --> ⊢ (∑ s, ↑↑(Equiv.Perm.sign s) * ↑b fun i => p (s i)) ≠ 0
    rw [Fintype.sum_eq_single 1]
    --> ⊢ (↑↑(Equiv.Perm.sign 1) * ↑b fun i => p (1 i)) ≠ 0
    · have:b p=1:=b.one_of_mem_closedBall (Metric.mem_closedBall_self b.rIn_pos.le)
      simp [this]
    --> ⊢ ∀ (x : Equiv.Perm (Fin 16)), x ≠ 1 → (↑↑(Equiv.Perm.sign x) * ↑b fun i => p (x i)) = 0
    intro s h
    --> s : Equiv.Perm (Fin 16);  h : s ≠ 1  ⊢ (↑↑(Equiv.Perm.sign s) * ↑b fun i => p (s i)) = 0
    by_contra z
    --> z : ¬(↑↑(Equiv.Perm.sign s) * ↑b fun i => p (s i)) = 0  ⊢ False
    apply h;ext i
    --> i : Fin 16  ⊢ ↑(s i) = ↑(1 i)
    by_contra n
    --> n : ¬↑(s i) = ↑(1 i)  ⊢ False
    have u:=B _ (right_ne_zero_of_mul z) i
    --> u : dist (p (s i)) (pt ↑i) < 1
    have v:3 ≤ dist (p (s i)) (pt i):=pd n
    linarith
  --> ⊢ ∀ (x : X), f x ≠ 0 → ∀ (i j : Fin 16), i ≠ j → 1 ≤ ‖x i - x j‖
  · intro x h i j n
    --> x : X;  h : f x ≠ 0;  i j : Fin 16;  n : i ≠ j
    obtain ⟨s,z⟩:=S x h
    --> s : Equiv.Perm (Fin 16);  z : ∀ (i : Fin 16), dist (x i) (pt ↑(s i)) < 1
    rw [←dist_eq_norm]
    --> ⊢ 1 ≤ dist (x i) (x j)
    linarith [z i,z j,pd (Fin.val_injective.ne (s.injective.ne n)),dist_triangle4 (pt (s i)) (x i) (x j) (pt (s j)),dist_comm (x i) (pt (s i))]
lemma up (R) (H:nuclearRepulsion (nu R) ≤ 0.001):∃f,(mol R).IsState f ∧ (mol R).energy f ≤ 0.009:=by
  obtain ⟨f,c,h,P,⟨y,hy⟩,S⟩:=seed
  --> f : X → ℝ;  c : ContDiff ℝ (↑⊤) f;  h : HasCompactSupport f;  P : Pauli 8 f
  --> S : ∀ (x : X), f x ≠ 0 → ∀ (i j : Fin 16), i ≠ j → 1 ≤ ‖x i - x j‖;  y : X;  hy : f y ≠ 0
  let N:=∫x,f x^2
  have N0:0<N:=integral_pos_of_integrable_nonneg_nonzero (x:=y) (c.continuous.pow 2) (ic h (c.continuous.pow 2) (by simp)) (fun x=>sq_nonneg _) (pow_ne_zero 2 hy)
  let K:=∫x,kinetic (fun _=>1) f x
  have ev:∀ᶠ t:ℝ in nhds 0,t^2/N*K<0.001:=ContinuousAt.eventually_lt (by fun_prop) (by fun_prop) (by norm_num)
  obtain ⟨t,t0,t1,t2⟩:=(ev.and (gt_mem_nhds (show (0:ℝ)<0.00001 by norm_num))).exists_gt
  --> t : ℝ;  t0 : 0 < t;  t1 : t ^ 2 / N * K < 1e-3;  t2 : t < 1e-5
  obtain ⟨v,v0,sc⟩:∃v:ℝ,0<v ∧ ∀g:X→ℝ,∫x,g (t•x)=v*∫x,g x:=
    ⟨_,by positivity,fun g=>Measure.integral_comp_smul volume g t⟩
  obtain ⟨a,ha⟩:∃a:ℝ,a^2=1/(v*N):=⟨_,Real.sq_sqrt (by positivity)⟩
  let g (x:X):=a*f (t•x)
  have gc:ContDiff ℝ (⊤:ℕ∞) g:=by unfold g;/-> ⊢ ContDiff ℝ ↑⊤ fun x => a * f (t • x) -/ fun_prop
  have gh:HasCompactSupport g:=(h.comp_smul t0.ne').mul_left
  have gn:∫x,g x^2=1:=by
    simp only [g,mul_pow];rw [integral_const_mul,sc (fun x=>f x^2),ha]
    --> ⊢ 1 / (v * N) * (v * ∫ (x : X), f x ^ 2) = 1
    exact one_div_mul_cancel (mul_pos v0 N0).ne'
  have d i k x:dd g i k x=a*t*dd f i k (t•x):=by
    have z:HasFDerivAt g _ x:=((c.differentiable (by simp) (t•x)).hasFDerivAt.comp x ((hasFDerivAt_id x).const_smul t)).const_mul a
    --> z : HasFDerivAt g (a • fderiv ℝ f (t • x) ∘SL (t • ContinuousLinearMap.id ℝ X)) x
    simp [dd,z.fderiv,mul_assoc]
  have k x:kinetic (fun _=>1) g x=(a*t)^2*kinetic (fun _=>1) f (t•x):=by
    simp only [ke,d,mul_pow,←Finset.mul_sum,mul_div_assoc]
  --> k : ∀ (x : Fin 16 → Space), kinetic (fun x => 1) g x = (a * t) ^ 2 * kinetic (fun x => 1) f (t • x)
  have kk:∫x,kinetic (fun _=>1) g x=t^2/N*K:=by
    simp only [k];rw [integral_const_mul,sc,mul_pow,ha];unfold K;/-> ⊢ 1 / (v * N) * t ^ 2 * (v * ∫ (x : X), kinetic (fun x => 1) f x) = t ^ 2 / N * ∫ (x : Fin 16 → Space), kinetic (fun x => 1) f x -/ field_simp
  --> kk : ∫ (x : Fin 16 → Space), kinetic (fun x => 1) g x = t ^ 2 / N * K
  refine ⟨g,⟨gc,gh,fun i j n u x=>?_,gn⟩,?_⟩
  --> i j : Fin 16;  n : i ≠ j;  u : ↑i < 8 ↔ ↑j < 8;  x : Fin 16 → Space
  --> ⊢ g (x ∘ ⇑(Equiv.swap i j)) = -g x
  · exact (congrArg (a*·) (P i j n u (t•x))).trans (mul_neg _ _)
  --> ⊢ (mol R).energy g ≤ 9e-3
  unfold Particles.energy
  --> ⊢ ∫ (x : Fin 16 → Space), kinetic (mol R).mass g x + (mol R).potential x * g x ^ 2 ≤ 9e-3
  by_cases I:Integrable fun x=>kinetic (mol R).mass g x+(mol R).potential x*g x^2
  swap
  --> I : ¬Integrable (fun x => kinetic (mol R).mass g x + (mol R).potential x * g x ^ 2) volume
  · rw [integral_undef I];/-> ⊢ 0 ≤ 9e-3 -/ norm_num
  --> I : Integrable (fun x => kinetic (mol R).mass g x + (mol R).potential x * g x ^ 2) volume
  have J:=wi gc gh (continuous_const (y:=0.005))
  --> J : Integrable (fun x => 5e-3 * g x ^ 2) volume
  refine (integral_mono I ((ki gc gh).add J) fun x=>?_).trans ?_
  swap
  --> ⊢ ∫ (x : Fin 16 → Space), (kinetic (fun x => 1) g + fun x => 5e-3 * g x ^ 2) x ≤ 9e-3
  · rw [integral_add' (ki gc gh) J,kk,integral_const_mul,gn];/-> ⊢ t ^ 2 / N * K + 5e-3 * 1 ≤ 9e-3 -/ linarith
  --> x : Fin 16 → Space  ⊢ … ≤ (kinetic (fun x => 1) g + fun x => 5e-3 * g x ^ 2) x
  refine add_le_add le_rfl ?_
  --> ⊢ (mol R).potential x * g x ^ 2 ≤ (fun x => 5e-3 * g x ^ 2) x
  by_cases z:g x=0
  --> z : g x = 0
  · simp [z]
  --> z : ¬g x = 0
  refine mul_le_mul_of_nonneg_right ?_ (sq_nonneg _)
  --> ⊢ (mol R).potential x ≤ 5e-3
  have u:coulomb (nu R) x ≤ ∑i:Fin 16,∑j:Fin 16,t:=by
    refine Finset.sum_le_sum fun i _=>(sub_le_self _ (by simp [nu,List.ofFn_succ];positivity)).trans ?_
    --> i : Fin 16;  x✝ : i ∈ Finset.univ  ⊢ ∑ j < i, 1 / ‖x i - x j‖ ≤ ∑ j, t
    refine le_trans (Finset.sum_le_sum fun j m=>?_) (Finset.sum_le_univ_sum_of_nonneg fun _=>t0.le)
    --> j : Fin 16;  m : j ∈ Finset.Iio i  ⊢ 1 / ‖x i - x j‖ ≤ t
    have q:=S _ (right_ne_zero_of_mul z) i j (Finset.mem_Iio.1 m).ne'
    --> q : 1 ≤ ‖(t • x) i - (t • x) j‖
    simp only [Pi.smul_apply,←smul_sub,norm_smul,Real.norm_of_nonneg t0.le] at q
    --> q : 1 ≤ t * ‖x i - x j‖
    exact div_le_of_le_mul₀ (norm_nonneg _) t0.le q
  simp at u
  --> u : coulomb (nu R) x ≤ 16 * (16 * t)
  change coulomb _ _+_ ≤ _
  --> ⊢ coulomb (nu R) x + nuclearRepulsion (nu R) ≤ 5e-3
  linarith
theorem main : Facts → Claim (-1093.28) ∧ ¬Claim (0.01) := by
  intro _
  --> a✝ : Facts
  have L:∀E∈energyAt '' {R|Function.Injective R},-1093.28 ≤ E:=by
    rintro _ ⟨R,j,rfl⟩;/-> R : Fin 5 → Space;  j : R ∈ {R | Function.Injective R}  ⊢ -1093.28 ≤ energyAt R -/ exact Real.le_sInf (low R j) (by norm_num)
  refine ⟨Real.le_sInf L (by norm_num),fun h=>?_⟩
  --> h : Claim 1e-2  ⊢ False
  let R (i:Fin 5):Space:=(1000000*i.val:ℝ)•ee 0
  have j:Function.Injective R:=fun a b e=>by
    --> a b : Fin 5;  e : R a = R b  ⊢ a = b
    simpa [R,ee,Fin.ext_iff] using congrArg (fun y:Space=>y 0) e
  obtain ⟨f,s,e⟩:=up R (by
    --> ⊢ nuclearRepulsion (nu R) ≤ 1e-3
    simp only [nu,List.ofFn_succ,List.ofFn_zero,nuclearRepulsion,List.map,R,←sub_smul,norm_smul]
    simp only [Matrix.cons_val_succ,Matrix.cons_val_zero]
    norm_num [ee])
  --> f : (Fin 16 → Space) → ℝ;  s : (mol R).IsState f;  e : (mol R).energy f ≤ 9e-3
  have a:quantity ≤ energyAt R:=csInf_le ⟨_,L⟩ ⟨R,j,rfl⟩
  have b:energyAt R ≤ (mol R).energy f:=csInf_le ⟨_,low R j⟩ ⟨f,s,rfl⟩
  unfold Claim at h;/-> h : 1e-2 ≤ quantity -/ linarith
```
